# Li₂NH₂⁺: indirect repulsion: bounds proved in Lean

## Problem

I want rigorous lower and upper bounds on the indirect, or exchange-correlation, part of the electrons' repulsion in the ground state of the ion Li₂NH₂⁺ (SMILES [Li][NH2+][Li]). That is the mean of 1/rᵢⱼ summed over the pairs of electrons, less ½ ∫∫ ρ(r) ρ(r′)/|r − r′|, where ρ is the electron density, in hartree. The Hamiltonian is the nonrelativistic Coulomb one, with fixed point nuclei, whose positions the Lean file below gives in bohr. If the lowest level is degenerate, I want the least value over its real wave functions.

## Result

The exact value is between -2940.001 and 1575.001.

## The claim in Lean 4

```lean
import Mathlib

open MeasureTheory

abbrev Space := EuclideanSpace ℝ (Fin 3)

/-- `N` quantum particles: their masses, their potential energy, and a condition on their wave function. -/
structure Particles (N : ℕ) where
  mass : Fin N → ℝ
  potential : (Fin N → Space) → ℝ
  Allowed : ((Fin N → Space) → ℝ) → Prop

def Particles.IsState {N : ℕ} (S : Particles N) (ψ : (Fin N → Space) → ℝ) : Prop :=
  ContDiff ℝ (⊤ : ℕ∞) ψ ∧ HasCompactSupport ψ ∧ S.Allowed ψ ∧ ∫ x, ψ x ^ 2 = 1

noncomputable def kinetic {N : ℕ} (mass : Fin N → ℝ) (ψ : (Fin N → Space) → ℝ)
    (x : Fin N → Space) : ℝ :=
  ∑ i, ∑ k, fderiv ℝ ψ x (Pi.single i (EuclideanSpace.single k 1)) ^ 2 / (2 * mass i)

noncomputable def Particles.energy {N : ℕ} (S : Particles N) (ψ : (Fin N → Space) → ℝ) : ℝ :=
  ∫ x, (kinetic S.mass ψ x + S.potential x * ψ x ^ 2)

noncomputable def Particles.groundEnergy {N : ℕ} (S : Particles N) : ℝ :=
  sInf (S.energy '' {ψ | S.IsState ψ})

/-- The Pauli principle for electrons, of which the first `up` have spin up and the rest spin down. -/
def Pauli {N : ℕ} (up : ℕ) (ψ : (Fin N → Space) → ℝ) : Prop :=
  ∀ i j : Fin N, i ≠ j → (i.val < up ↔ j.val < up) → ∀ x, ψ (x ∘ Equiv.swap i j) = -ψ x

/-- The Coulomb energy of electrons at `x`, among nuclei given as (charge, position). -/
noncomputable def coulomb {N : ℕ} (nuclei : List (ℝ × Space)) (x : Fin N → Space) : ℝ :=
  ∑ i, ((∑ j ∈ Finset.Iio i, 1 / ‖x i - x j‖) - (nuclei.map fun n => n.1 / ‖x i - n.2‖).sum)

/-- The Coulomb repulsion of the nuclei, with each pair counted once. -/
noncomputable def nuclearRepulsion : List (ℝ × Space) → ℝ
  | [] => 0
  | n :: rest => (rest.map fun m => n.1 * m.1 / ‖n.2 - m.2‖).sum + nuclearRepulsion rest

/-- `N` electrons, `up` of them with spin up, among fixed nuclei. -/
noncomputable def molecule (N up : ℕ) (nuclei : List (ℝ × Space)) : Particles N where
  mass _ := 1
  potential x := coulomb nuclei x + nuclearRepulsion nuclei
  Allowed := Pauli up

/-- The same particles, with a further condition on their wave function. -/
def Particles.restrict {N : ℕ} (S : Particles N) (P : ((Fin N → Space) → ℝ) → Prop) : Particles N :=
  { S with Allowed := fun ψ => S.Allowed ψ ∧ P ψ }

/-- The same particles, with `V` added to their potential energy. -/
def Particles.perturb {N : ℕ} (S : Particles N) (V : (Fin N → Space) → ℝ) : Particles N :=
  { S with potential := fun x => S.potential x + V x }

/-- The energy levels, by the min-max principle. They are counted from 0, with multiplicity. -/
noncomputable def Particles.level {N : ℕ} (S : Particles N) (k : ℕ) : ℝ :=
  sInf {E | ∃ ψ : Fin (k + 1) → (Fin N → Space) → ℝ, ∀ c : Fin (k + 1) → ℝ, ∑ a, c a ^ 2 = 1 →
    S.IsState (∑ a, c a • ψ a) ∧ S.energy (∑ a, c a • ψ a) ≤ E}

noncomputable def mean {N : ℕ} (f ψ : (Fin N → Space) → ℝ) : ℝ :=
  ∫ x, f x * ψ x ^ 2

/-- The value of `A` in the ground state, or its least value if there are several: the lower limit of
`A ψ` as the energy of `ψ` tends to the lowest. -/
noncomputable def Particles.groundValue {N : ℕ} (S : Particles N) (A : ((Fin N → Space) → ℝ) → ℝ) : ℝ :=
  sSup {a | ∃ ε > 0, ∀ ψ, S.IsState ψ → S.energy ψ ≤ S.groundEnergy + ε → a ≤ A ψ}

/-- The sum of `g` of the distance over the pairs of electrons, with each pair counted once. -/
noncomputable def pairSum {N : ℕ} (g : ℝ → ℝ) (x : Fin N → Space) : ℝ :=
  ∑ i, ∑ j ∈ Finset.Iio i, g ‖x i - x j‖

/-- The classical repulsion of the electron density with itself, ½ ∫∫ ρ(r) ρ(r') / |r - r'|. -/
noncomputable def directEnergy {N : ℕ} (ψ : (Fin N → Space) → ℝ) : ℝ :=
  mean (fun x => mean (fun y => ∑ i, ∑ j, 1 / ‖x i - y j‖) ψ) ψ / 2

noncomputable def nuclei : List (ℝ × Space) :=
  [(3, !₂[-3.233, 0, -1.085]), (7, !₂[0, 0, 0.451]), (3, !₂[3.233, 0, -1.085]),
   (1, !₂[0, 1.513, 1.675]), (1, !₂[0, -1.513, 1.675])]

noncomputable def quantity : ℝ :=
  (molecule 14 7 nuclei).groundValue fun ψ => mean (pairSum fun r => 1 / r) ψ - directEnergy ψ

def Claim (bound : ℝ) : Prop :=
  bound ≤ quantity
```

No numerical facts are assumed, so `Facts` below is just `True`.

## Proof

Comments that start with `-->` or `/->` are Lean's own output: what is new in the first goal and its hypotheses before the next tactic, apart from very long entries. In them, … is a subterm that hasn't changed since that goal or hypothesis was last shown.

```lean
noncomputable section
open Filter Topology
abbrev X := Fin 14 → Space
abbrev S := molecule 14 7 nuclei
def v (i : Fin 14) (k : Fin 3) : X := Pi.single i (EuclideanSpace.single k 1)
def K (f : X → ℝ) (i : Fin 14) := ∫ x, ∑ k, fderiv ℝ f x (v i k)^2
section
variable {f : X → ℝ} (h : S.IsState f)
include h
lemma ci {g : X → ℝ} (c : Continuous g) (z : ∀ x, f x=0 → fderiv ℝ f x=0 → g x=0) : Integrable g := …  -- left out, as it's much like another proof
lemma ik (i) : Integrable fun x => ∑ k, fderiv ℝ f x (v i k)^2 := by
  have := h.1.continuous_fderiv (by simp)
  --> this : Continuous (fderiv ℝ f)
  exact ci h (by fun_prop) (by intro x a b; /-> x : X;  a : f x = 0;  b : fderiv ℝ f x = 0  ⊢ ∑ k, (fderiv ℝ f x) (v i k) ^ 2 = 0 -/ simp [b])
lemma i2 : Integrable fun x => f x^2 := ci h (h.1.continuous.pow 2) (by intro x a b; simp [a])
lemma reg (i) (u : X → Space) (cu : Continuous u)
    (hu : ∀ x k (t : ℝ), u (x+t • v i k)=u x+t • EuclideanSpace.single k 1)
    (t d : ℝ) (ht : 0<t) (hd : 0<d) : ∫ x, ‖u x‖/(‖u x‖^2+d)*f x^2 ≤ t/2+K f i/(2*t) := by
  have c := h.1.continuous
  --> c : Continuous f
  have c' := h.1.continuous_fderiv (by simp)
  --> c' : Continuous (fderiv ℝ f)
  let s := fun x => √(‖u x‖^2+d)
  have sp x : 0<s x := by positivity
  have ss x : s x^2=‖u x‖^2+d := Real.sq_sqrt (by positivity)
  let w := fun x => (s x)⁻¹
  have cw : Continuous w := Continuous.inv₀ (by fun_prop) fun x => (sp x).ne'
  let a := fun k x => (w x-u x k^2*w x^3)*f x^2
  let b := fun k x => (u x k*w x)*(2*f x*fderiv ℝ f x (v i k))
  have ia k : Integrable (a k) := ci h (by dsimp only [a]; fun_prop) (by intro x p q; /-> k : Fin 3;  x : X;  p : f x = 0;  q : fderiv ℝ f x = 0  ⊢ a k x = 0 -/ simp [a,p])
  have ib k : Integrable (b k) := ci h (by dsimp only [b]; fun_prop) (by intro x p q; /-> k : Fin 3;  x : X;  p : f x = 0;  q : fderiv ℝ f x = 0  ⊢ b k x = 0 -/ simp [b,p])
  have e k : ∫ x, b k x = -∫ x, a k x := by
    apply integral_bilinear_hasLineDerivAt_right_eq_neg_left_of_integrable (B := ContinuousLinearMap.mul ℝ ℝ) (f := fun x => u x k*w x) (g := fun x => f x^2) (f' := fun x => w x-u x k^2*w x^3) (g' := fun x => 2*f x*fderiv ℝ f x (v i k)) (v := v i k) (ia k) (ib k)
    --> ⊢ Integrable (fun x => ((ContinuousLinearMap.mul ℝ ℝ) ((u x).ofLp k * w x)) (f x ^ 2)) volume
    · exact ci h (by fun_prop) (by intro x p q; /-> x : X;  p : f x = 0;  q : fderiv ℝ f x = 0  ⊢ ((ContinuousLinearMap.mul ℝ ℝ) ((u x).ofLp k * w x)) (f x ^ 2) = 0 -/ simp [p])
    --> ⊢ ∀ x ∈ tsupport fun x => f x ^ 2, HasLineDerivAt ℝ (fun x => (u x).ofLp k * w x) (w x - (u x).ofLp k ^ 2 * w x ^ 3) x (v i k)
    · intro x _
      --> x : X;  a✝ : x ∈ tsupport fun x => f x ^ 2
      have l := ((hasDerivAt_id' (0:ℝ)).smul_const (EuclideanSpace.single k (1:ℝ))).const_add (u x)
      --> l : HasDerivAt (fun x_1 => u x + x_1 • EuclideanSpace.single k 1) (1 • EuclideanSpace.single k 1) 0
      have m := ((hasDerivAt_id' (0:ℝ)).const_add (u x k)).fun_mul (((l.norm_sq.add_const d).sqrt (by positivity)).fun_inv (by positivity))
      --> m : HasDerivAt (fun i => ((u x).ofLp k + i) * (√(‖u x + i • EuclideanSpace.single k 1‖ ^ 2 + d))⁻¹) (1 * (√(‖u x + 0 • EuclideanSpace.single k 1‖ ^ 2 + d))⁻¹ + ((u x).ofLp k + 0) * (-(2 * inner ℝ (u x + 0 • EuclideanSpace.single k 1) (1 • EuclideanSpace.single k 1) / (2 * √(‖u x + 0 • EuclideanSpace.single k 1‖ ^ 2 + d))) / √(‖u x + 0 • EuclideanSpace.single k 1‖ ^ 2 + d) ^ 2)) 0
      refine (m.congr_deriv ?_).congr_of_eventuallyEq (.of_forall fun y => ?_)
      --> ⊢ 1 * (√(‖u x + 0 • EuclideanSpace.single k 1‖ ^ 2 + d))⁻¹ + ((u x).ofLp k + 0) * (-(2 * inner ℝ (u x + 0 • EuclideanSpace.single k 1) (1 • EuclideanSpace.single k 1) / (2 * √(‖u x + 0 • EuclideanSpace.single k 1‖ ^ 2 + d))) / √(‖u x + 0 • EuclideanSpace.single k 1‖ ^ 2 + d) ^ 2) = w x - (u x).ofLp k ^ 2 * w x ^ 3
      · simp [w,s,EuclideanSpace.inner_single_right]; /-> ⊢ (√(‖u x‖ ^ 2 + d))⁻¹ + (u x).ofLp k * (-(2 * (u x).ofLp k / (2 * √(‖u x‖ ^ 2 + d))) / √(‖u x‖ ^ 2 + d) ^ 2) = (√(‖u x‖ ^ 2 + d))⁻¹ - (u x).ofLp k ^ 2 * (√(‖u x‖ ^ 2 + d) ^ 3)⁻¹ -/ ring
      --> y : ℝ
      --> ⊢ (fun t => (fun x => (u x).ofLp k * w x) (x + t • v i k)) y = (fun i => ((u x).ofLp k + i) * (√(‖u x + i • EuclideanSpace.single k 1‖ ^ 2 + d))⁻¹) y
      · simp [w,s,hu]
    --> ⊢ ∀ x ∈ tsupport fun x => (u x).ofLp k * w x, HasLineDerivAt ℝ (fun x => f x ^ 2) (2 * f x * (fderiv ℝ f x) (v i k)) x (v i k)
    · intro x _
      --> x : X;  a✝ : x ∈ tsupport fun x => (u x).ofLp k * w x
      have l := (h.1.differentiable (by simp) x).hasFDerivAt.hasLineDerivAt (v i k)
      --> l : HasLineDerivAt ℝ f ((fderiv ℝ f x) (v i k)) x (v i k)
      exact (HasDerivAt.fun_pow l 2).congr_deriv (by simp)
  have ic k : Integrable fun x => a k x+b k x := (ia k).add (ib k)
  have z : ∫ x, ∑ k, (a k x+b k x)=0 := by
    rw [integral_finsetSum _ fun k _ => ic k]
    --> ⊢ ∑ i, ∫ (a_1 : X), a i a_1 + b i a_1 = 0
    simp [integral_add (ia _) (ib _),e]
  have j := (integrable_finsetSum Finset.univ fun k _ => ic k).div_const 2
  --> j : Integrable (fun x => (∑ i, (a i x + b i x)) / 2) volume
  have j1 := (i2 h).const_mul (t/2)
  --> j1 : Integrable (fun x => t / 2 * f x ^ 2) volume
  have j2 := (ik h i).div_const (2*t)
  --> j2 : Integrable (fun x => (∑ k, (fderiv ℝ f x) (v i k) ^ 2) / (2 * t)) volume
  refine (integral_mono_of_nonneg (.of_forall fun x => by positivity) ((j1.fun_add j2).fun_add j) (.of_forall fun x => ?_)).trans ?_
  --> x : X
  --> ⊢ ‖u x‖ / (‖u x‖ ^ 2 + d) * f x ^ 2 ≤ (fun i_1 => t / 2 * f i_1 ^ 2 + (∑ k, (fderiv ℝ f i_1) (v i k) ^ 2) / (2 * t) + (∑ i, (a i i_1 + b i i_1)) / 2) x
  · have wp : 0<w x := inv_pos.2 (sp x)
    have q : ‖u x‖*w x≤1 := (div_le_one (sp x)).2 (by nlinarith [ss x,sp x])
    have q2 : (‖u x‖*w x)^2≤1 := pow_le_one₀ (by positivity) q
    have r : ‖u x‖/(‖u x‖^2+d)=‖u x‖*w x^2 := by rw [←ss]; simp only [w]; /-> ⊢ ‖u x‖ / s x ^ 2 = ‖u x‖ * (s x)⁻¹ ^ 2 -/ ring
    rw [mul_pow,EuclideanSpace.norm_sq_eq] at q2
    --> q2 : (∑ i, ‖(u x).ofLp i‖ ^ 2) * w x ^ 2 ≤ 1
    simp only [Fin.sum_univ_three,Real.norm_eq_abs,sq_abs] at q2
    --> q2 : ((u x).ofLp 0 ^ 2 + (u x).ofLp 1 ^ 2 + (u x).ofLp 2 ^ 2) * w x ^ 2 ≤ 1
    have y (p q : ℝ) : 0≤t/2*p^2+p*q+q^2/(2*t) := by
      have : t/2*p^2+p*q+q^2/(2*t)=(t*p+q)^2/(2*t) := by field_simp; /-> ⊢ t * p * (t * p + 2 * q) + q ^ 2 = (t * p + q) ^ 2 -/ ring
      rw [this]; /-> ⊢ 0 ≤ (t * p + q) ^ 2 / (2 * t) -/ positivity
    have Y k := y (u x k*w x*f x) (fderiv ℝ f x (v i k))
    --> Y : ∀ (k : Fin 3), 0 ≤ t / 2 * ((u x).ofLp k * w x * f x) ^ 2 + (u x).ofLp k * w x * f x * (fderiv ℝ f x) (v i k) + (fderiv ℝ f x) (v i k) ^ 2 / (2 * t)
    simp only [r,a,b,Fin.sum_univ_three,add_div]
    linarith [Y 0,Y 1,Y 2,mul_le_mul_of_nonneg_left q (show 0≤w x*f x^2 by positivity),mul_le_mul_of_nonneg_left q2 (show 0≤(t+w x)*f x^2 by positivity)]
  --> ⊢ ∫ (a_1 : X), t / 2 * f a_1 ^ 2 + (∑ k, (fderiv ℝ f a_1) (v i k) ^ 2) / (2 * t) + (∑ i, (a i a_1 + b i a_1)) / 2 ≤ t / 2 + K f i / (2 * t)
  · rw [integral_add (j1.fun_add j2) j,integral_add j1 j2,integral_const_mul,integral_div,integral_div,z,h.2.2.2]
    --> ⊢ t / 2 * 1 + (∫ (a : X), ∑ k, (fderiv ℝ f a) (v i k) ^ 2) / (2 * t) + 0 / 2 ≤ t / 2 + K f i / (2 * t)
    simp [K]
def B (f g : X → ℝ) (b : ℝ) := Integrable (fun x => g x*f x^2) ∧ mean g f≤b
lemma cb (i) (u : X → Space) (cu : Continuous u)
    (hu : ∀ x k (t : ℝ), u (x+t • v i k)=u x+t • EuclideanSpace.single k 1)
    (t : ℝ) (ht : 0<t) : B f (fun x => 1/‖u x‖) (t/2+K f i/(2*t)) := by
  have c := h.1.continuous
  --> c : Continuous f
  let g := fun (n : ℕ) x => ‖u x‖/(‖u x‖^2+1/(n+1))*f x^2
  have ig n : Integrable (g n) := ci h ((cu.norm.div (by fun_prop) fun x => by positivity).mul (c.pow 2)) (by intro x p q; /-> n : ℕ;  x : X;  p : f x = 0;  q : fderiv ℝ f x = 0  ⊢ g n x = 0 -/ simp [g,p])
  have l x : Tendsto (g · x) atTop (𝓝 (1/‖u x‖*f x^2)) := by
    by_cases z : ‖u x‖=0
    --> z : ‖u x‖ = 0
    · simp [g,z]
    --> z : ¬‖u x‖ = 0
    rw [show 1/‖u x‖=‖u x‖/(‖u x‖^2+0) by rw [add_zero]; /-> ⊢ 1 / ‖u x‖ = ‖u x‖ / ‖u x‖ ^ 2 -/ field_simp]
    --> ⊢ Tendsto (fun x_1 => g x_1 x) atTop (𝓝 (‖u x‖ / (‖u x‖ ^ 2 + 0) * f x ^ 2))
    exact (tendsto_const_nhds.div (tendsto_one_div_add_atTop_nhds_zero_nat.const_add _) (by positivity)).mul_const _
  have b : ∫⁻ x, ENNReal.ofReal (1/‖u x‖*f x^2) ≤ ENNReal.ofReal (t/2+K f i/(2*t)) := by
    rw [←lintegral_congr fun x => (ENNReal.tendsto_ofReal (l x)).liminf_eq]
    --> ⊢ ∫⁻ (a : X), liminf (fun a_1 => ENNReal.ofReal (g a_1 a)) atTop ≤ ENNReal.ofReal (t / 2 + K f i / (2 * t))
    refine (lintegral_liminf_le' fun n => (ig n).aemeasurable.ennreal_ofReal).trans (liminf_le_of_frequently_le' (.of_forall fun n => ?_))
    --> n : ℕ  ⊢ ∫⁻ (a : X), ENNReal.ofReal (g n a) ≤ ENNReal.ofReal (t / 2 + K f i / (2 * t))
    rw [←ofReal_integral_eq_lintegral_ofReal (ig n) (.of_forall fun x => by positivity)]
    --> ⊢ ENNReal.ofReal (∫ (x : X), g n x) ≤ ENNReal.ofReal (t / 2 + K f i / (2 * t))
    exact ENNReal.ofReal_le_ofReal (reg h i u cu hu t _ ht (by positivity))
  have p : 0 ≤ᵐ[volume] fun x => 1/‖u x‖*f x^2 := .of_forall fun x => by positivity
  have j : Integrable fun x => 1/‖u x‖*f x^2 := ⟨Measurable.aestronglyMeasurable (by fun_prop),(hasFiniteIntegral_iff_ofReal p).2 (b.trans_lt ENNReal.ofReal_lt_top)⟩
  rw [←ofReal_integral_eq_lintegral_ofReal j p] at b
  --> b : ENNReal.ofReal (∫ (x : X), 1 / ‖u x‖ * f x ^ 2) ≤ ENNReal.ofReal (t / 2 + K f i / (2 * t))
  exact ⟨j,(ENNReal.ofReal_le_ofReal_iff (by unfold K; positivity)).1 b⟩
def U (c : Space) (x : X) := ∑ i, 1/‖x i-c‖
omit h in
lemma bs {g : Fin 14 → X → ℝ} {b : Fin 14 → ℝ} (p : ∀ i, B f (g i) (b i)) : B f (fun x => ∑ i, g i x) (∑ i, b i) := by
  simp only [B,mean,Finset.sum_mul]
  --> ⊢ Integrable (fun x => ∑ i, g i x * f x ^ 2) volume ∧ ∫ (x : Fin 14 → Space), ∑ i, g i x * f x ^ 2 ≤ ∑ i, b i
  rw [integral_finsetSum _ fun i _ => (p i).1]
  --> ⊢ Integrable (fun x => ∑ i, g i x * f x ^ 2) volume ∧ ∑ i, ∫ (a : X), g i a * f a ^ 2 ≤ ∑ i, b i
  exact ⟨integrable_finsetSum _ fun i _ => (p i).1,Finset.sum_le_sum fun i _ => (p i).2⟩
lemma ub (t : ℝ) (ht : 0<t) (c) : B f (U c) (7*t+(∑ i, K f i)/(2*t)) := by
  have p := bs fun i => cb h i (fun x => x i-c) (by fun_prop) (by intros; simp [v]; abel) t ht
  --> p : B f (fun x => ∑ i, 1 / ‖x i - c‖) (∑ i, (t / 2 + K f i / (2 * t)))
  refine ⟨p.1,p.2.trans_eq ?_⟩
  --> ⊢ ∑ i, (t / 2 + K f i / (2 * t)) = 7 * t + (∑ i, K f i) / (2 * t)
  simp [Finset.sum_add_distrib,Finset.sum_div]; /-> ⊢ 14 * (t / 2) = 7 * t -/ ring
abbrev W : X → ℝ := pairSum fun r => 1/r
lemma iw : Integrable fun x => W x*f x^2 := by
  simp only [W,pairSum,Finset.sum_mul]
  refine integrable_finsetSum _ fun i _ => integrable_finsetSum _ fun j hj => ?_
  exact (cb h i (fun x => x i-x j) (by fun_prop) (by intros; simp [v,(Finset.mem_Iio.1 hj).ne]; abel) 1 one_pos).1
lemma pot (t : ℝ) (ht : 0<t) : mean W f+nuclearRepulsion nuclei-15*(7*t+(∑ i, K f i)/(2*t))≤ mean S.potential f := by
  have p (l : List (ℝ × Space)) (z : ∀ n ∈ l, 0≤n.1) : Integrable (fun x => coulomb l x*f x^2) ∧ mean W f-(l.map Prod.fst).sum*(7*t+(∑ i, K f i)/(2*t))≤∫ x, coulomb l x*f x^2 := by
    induction l with
    --> z : ∀ n ∈ [], 0 ≤ n.1
    --> ⊢ Integrable (fun x => coulomb [] x * f x ^ 2) volume ∧ mean W f - (List.map Prod.fst []).sum * (7 * t + (∑ i, K f i) / (2 * t)) ≤ ∫ (x : Fin 14 → Space), coulomb [] x * f x ^ 2
    | nil => simpa [coulomb,mean,W,pairSum] using iw h
    | cons n l ih =>
      --> n : ℝ × Space
      --> ih : (∀ n ∈ l, 0 ≤ n.1) → Integrable (fun x => coulomb l x * f x ^ 2) volume ∧ mean W f - (List.map Prod.fst l).sum * (7 * t + (∑ i, K f i) / (2 * t)) ≤ ∫ (x : Fin 14 → Space), coulomb l x * f x ^ 2
      --> z : ∀ n_1 ∈ n :: l, 0 ≤ n_1.1
      --> ⊢ Integrable (fun x => coulomb (n :: l) x * f x ^ 2) volume ∧ mean W f - (List.map Prod.fst (n :: l)).sum * (7 * t + (∑ i, K f i) / (2 * t)) ≤ ∫ (x : Fin 14 → Space), coulomb (n :: l) x * f x ^ 2
      obtain ⟨a,b⟩ := ih fun m hm => z m (by simp [hm])
      --> a : Integrable (fun x => coulomb l x * f x ^ 2) volume
      --> b : mean W f - (List.map Prod.fst l).sum * (7 * t + (∑ i, K f i) / (2 * t)) ≤ ∫ (x : Fin 14 → Space), coulomb l x * f x ^ 2
      obtain ⟨c,d⟩ := ub h t ht n.2
      --> c : Integrable (fun x => U n.2 x * f x ^ 2) volume
      --> d : mean (U n.2) f ≤ 7 * t + (∑ i, K f i) / (2 * t)
      have e x : coulomb (n::l) x*f x^2=coulomb l x*f x^2-n.1*(U n.2 x*f x^2) := by
        simp [coulomb,U,Finset.sum_add_distrib,div_eq_mul_inv,←Finset.mul_sum]; /-> ⊢ (∑ x_1, ∑ x_2 < x_1, ‖x x_1 - x x_2‖⁻¹ - (n.1 * ∑ i, ‖x i - n.2‖⁻¹ + ∑ x_1, (List.map (fun n => n.1 * ‖x x_1 - n.2‖⁻¹) l).sum)) * f x ^ 2 = (∑ x_1, ∑ x_2 < x_1, ‖x x_1 - x x_2‖⁻¹ - ∑ x_1, (List.map (fun n => n.1 * ‖x x_1 - n.2‖⁻¹) l).sum) * f x ^ 2 - n.1 * ((∑ i, ‖x i - n.2‖⁻¹) * f x ^ 2) -/ ring
      simp only [e,List.map,List.sum_cons]
      --> ⊢ Integrable (fun x => coulomb l x * f x ^ 2 - n.1 * (U n.2 x * f x ^ 2)) volume ∧ mean W f - (n.1 + (List.map Prod.fst l).sum) * (7 * t + (∑ i, K f i) / (2 * t)) ≤ ∫ (x : Fin 14 → Space), coulomb l x * f x ^ 2 - n.1 * (U n.2 x * f x ^ 2)
      refine ⟨a.sub (c.const_mul _),?_⟩
      --> ⊢ mean W f - (n.1 + (List.map Prod.fst l).sum) * (7 * t + (∑ i, K f i) / (2 * t)) ≤ ∫ (x : Fin 14 → Space), coulomb l x * f x ^ 2 - n.1 * (U n.2 x * f x ^ 2)
      rw [integral_sub a (c.const_mul _),integral_const_mul]
      --> ⊢ … ≤ (∫ (a : Fin 14 → Space), coulomb l a * f a ^ 2) - n.1 * ∫ (a : Fin 14 → Space), U n.2 a * f a ^ 2
      have := mul_le_mul_of_nonneg_left d (z n (by simp))
      --> this : n.1 * mean (U n.2) f ≤ n.1 * (7 * t + (∑ i, K f i) / (2 * t))
      unfold mean at *
      --> ih : (∀ n ∈ l, 0 ≤ n.1) → … ∧ (∫ (x : Fin 14 → Space), W x * f x ^ 2) - … ≤ …
      --> b : (∫ (x : Fin 14 → Space), W x * f x ^ 2) - … ≤ …
      --> d : ∫ (x : Fin 14 → Space), U n.2 x * f x ^ 2 ≤ 7 * t + (∑ i, K f i) / (2 * t)
      --> this : n.1 * ∫ (x : Fin 14 → Space), U n.2 x * f x ^ 2 ≤ n.1 * (7 * t + (∑ i, K f i) / (2 * t))
      --> ⊢ (∫ (x : Fin 14 → Space), W x * f x ^ 2) - … ≤ …
      linarith
  obtain ⟨a,b⟩ := p nuclei (by simp [nuclei])
  --> a : Integrable (fun x => coulomb nuclei x * f x ^ 2) volume
  --> b : mean W f - (List.map Prod.fst nuclei).sum * (7 * t + (∑ i, K f i) / (2 * t)) ≤ ∫ (x : Fin 14 → Space), coulomb nuclei x * f x ^ 2
  rw [show (nuclei.map Prod.fst).sum=15 by norm_num [nuclei]] at b
  --> b : mean W f - 15 * (7 * t + (∑ i, K f i) / (2 * t)) ≤ ∫ (x : Fin 14 → Space), coulomb nuclei x * f x ^ 2
  change _ ≤ ∫ x, (coulomb nuclei x+nuclearRepulsion nuclei)*f x^2
  --> ⊢ … ≤ ∫ (x : Fin 14 → Space), (coulomb nuclei x + nuclearRepulsion nuclei) * f x ^ 2
  simp only [add_mul]
  --> ⊢ … ≤ ∫ (x : Fin 14 → Space), coulomb nuclei x * f x ^ 2 + nuclearRepulsion nuclei * f x ^ 2
  rw [integral_add a ((i2 h).const_mul _),integral_const_mul,h.2.2.2]
  --> ⊢ … ≤ (∫ (a : Fin 14 → Space), coulomb nuclei a * f a ^ 2) + nuclearRepulsion nuclei * 1
  linarith
lemma ip : Integrable fun x => S.potential x*f x^2 := by
  have a (z : ℝ) (c : Space) (i) : Integrable fun x : X => z/‖x i-c‖*f x^2 := by
    simpa [div_eq_mul_inv,mul_assoc] using (cb h i (fun x => x i-c) (by fun_prop) (by intros; simp [v]; abel) 1 one_pos).1.const_mul z
  simp only [S,molecule,coulomb,Finset.sum_sub_distrib,add_mul,sub_mul]
  --> ⊢ Integrable (fun x => (∑ x_1, ∑ j < x_1, 1 / ‖x x_1 - x j‖) * f x ^ 2 - (∑ x_1, (List.map (fun n => n.1 / ‖x x_1 - n.2‖) nuclei).sum) * f x ^ 2 + nuclearRepulsion nuclei * f x ^ 2) volume
  refine ((iw h).sub ?_).add ((i2 h).const_mul _)
  --> ⊢ Integrable (fun x => (∑ x_1, (List.map (fun n => n.1 / ‖x x_1 - n.2‖) nuclei).sum) * f x ^ 2) volume
  simp only [Finset.sum_mul,nuclei,List.map,List.sum_cons,List.sum_nil,add_zero,add_mul]
  --> ⊢ Integrable (fun x => ∑ x_1, (3 / ‖x x_1 - !₂[-3.233, 0, -1.085]‖ * f x ^ 2 + (7 / ‖x x_1 - !₂[0, 0, 0.451]‖ * f x ^ 2 + (3 / ‖x x_1 - !₂[3.233, 0, -1.085]‖ * f x ^ 2 + (1 / ‖x x_1 - !₂[0, 1.513, 1.675]‖ * f x ^ 2 + 1 / ‖x x_1 - !₂[0, -1.513, 1.675]‖ * f x ^ 2))))) volume
  exact integrable_finsetSum _ fun i _ => (a _ _ i).fun_add ((a _ _ i).fun_add ((a _ _ i).fun_add ((a _ _ i).fun_add (a _ _ i))))
lemma en : S.energy f=(∑ i, K f i)/2+mean S.potential f := by
  have e x : kinetic S.mass f x=(∑ i, ∑ k, fderiv ℝ f x (v i k)^2)/2 := by
    simp [kinetic,molecule,v,Finset.sum_div]
  simp only [Particles.energy,e]
  --> ⊢ ∫ (x : Fin 14 → Space), (∑ i, ∑ k, (fderiv ℝ f x) (v i k) ^ 2) / 2 + S.potential x * f x ^ 2 = …
  rw [integral_add ((integrable_finsetSum _ fun i _ => ik h i).div_const 2) (ip h),integral_div,integral_finsetSum _ fun i _ => ik h i]
  --> ⊢ (∑ i, ∫ (a : X), ∑ k, (fderiv ℝ f a) (v i k) ^ 2) / 2 + ∫ (a : X), S.potential a * f a ^ 2 = …
  rfl
lemma db : directEnergy f≤7*(210+(∑ i, K f i)/60) := by
  have p (x : X) : mean (fun y => ∑ i, ∑ j, 1/‖x i-y j‖) f≤14*(210+(∑ i, K f i)/60) := by
    simp only [norm_sub_rev (x _)]
    --> ⊢ mean (fun y => ∑ x_1, ∑ x_2, 1 / ‖y x_2 - x x_1‖) f ≤ 14 * (210 + (∑ i, K f i) / 60)
    refine (bs fun i => ub h 30 (by norm_num) (x i)).2.trans_eq ?_
    --> ⊢ ∑ i, (7 * 30 + (∑ i, K f i) / (2 * 30)) = 14 * (210 + (∑ i, K f i) / 60)
    simp; /-> ⊢ 14 * (7 * 30) + 14 * ((∑ i, K f i) / (2 * 30)) = 14 * (210 + (∑ i, K f i) / 60) -/ ring
  have q := integral_mono_of_nonneg (.of_forall fun x => by unfold mean; positivity) ((i2 h).const_mul _) (.of_forall fun x => mul_le_mul_of_nonneg_right (p x) (sq_nonneg (f x)))
  --> q : ∫ (a : X), mean (fun y => ∑ i, ∑ j, 1 / ‖a i - y j‖) f * f a ^ 2 ≤ ∫ (a : X), 14 * (210 + (∑ i, K f i) / 60) * f a ^ 2
  rw [integral_const_mul,h.2.2.2] at q
  --> q : ∫ (a : X), mean (fun y => ∑ i, ∑ j, 1 / ‖a i - y j‖) f * f a ^ 2 ≤ 14 * (210 + (∑ i, K f i) / 60) * 1
  rw [directEnergy,mean]; /-> ⊢ (∫ (x : Fin 14 → Space), mean (fun y => ∑ i, ∑ j, 1 / ‖x i - y j‖) f * f x ^ 2) / 2 ≤ 7 * (210 + (∑ i, K f i) / 60) -/ linarith

lemma pu : mean S.potential f≤ mean W f+nuclearRepulsion nuclei := by
  have j := (i2 h).const_mul (nuclearRepulsion nuclei)
  --> j : Integrable (fun x => nuclearRepulsion nuclei * f x ^ 2) volume
  refine (integral_mono (ip h) ((iw h).fun_add j) fun x => ?_).trans_eq ?_
  --> x : Fin 14 → Space  ⊢ S.potential x * f x ^ 2 ≤ W x * f x ^ 2 + nuclearRepulsion nuclei * f x ^ 2
  · have : coulomb nuclei x≤W x := Finset.sum_le_sum fun i _ => sub_le_self _ (by simp only [nuclei,List.map,List.sum_cons,List.sum_nil]; /-> i : Fin 14;  x✝ : i ∈ Finset.univ  ⊢ 0 ≤ 3 / ‖x i - !₂[-3.233, 0, -1.085]‖ + (7 / ‖x i - !₂[0, 0, 0.451]‖ + (3 / ‖x i - !₂[3.233, 0, -1.085]‖ + (1 / ‖x i - !₂[0, 1.513, 1.675]‖ + (1 / ‖x i - !₂[0, -1.513, 1.675]‖ + 0)))) -/ positivity)
    simp only [S,molecule]; /-> ⊢ (coulomb nuclei x + nuclearRepulsion nuclei) * f x ^ 2 ≤ W x * f x ^ 2 + nuclearRepulsion nuclei * f x ^ 2 -/ nlinarith [sq_nonneg (f x)]
  --> ⊢ ∫ (x : Fin 14 → Space), W x * f x ^ 2 + nuclearRepulsion nuclei * f x ^ 2 = mean W f + nuclearRepulsion nuclei
  · rw [integral_add (iw h) j,integral_const_mul,h.2.2.2,mul_one]; /-> ⊢ (∫ (a : X), W a * f a ^ 2) + nuclearRepulsion nuclei = mean W f + nuclearRepulsion nuclei -/ rfl
lemma sc (l : ℝ) (hl : 0<l) : ∃ g, S.IsState g ∧ S.energy g≤l^2*(∑ i, K f i)/2+l*mean W f+nuclearRepulsion nuclei := by
  let g := fun x : X => l^21*f (l • x)
  have I (a b : X → ℝ) (c : ℝ) (e : ∀ x, a x=c*l^42*b (l • x)) : ∫ x, a x=c*∫ x, b x := by
    simp only [e]
    --> ⊢ ∫ (x : X), c * l ^ 42 * b (l • x) = c * ∫ (x : X), b x
    rw [integral_const_mul,Measure.integral_comp_smul_of_nonneg volume b l (hR := hl.le),show Module.finrank ℝ X=42 by simp [Module.finrank_pi_fintype],smul_eq_mul]
    --> ⊢ c * l ^ 42 * ((l ^ 42)⁻¹ * ∫ (x : X), b x) = c * ∫ (x : X), b x
    field_simp
  have s : S.IsState g := by
    refine ⟨contDiff_const.mul (h.1.comp (contDiff_const_smul l)),(h.2.1.comp_smul hl.ne').mul_left,?_,?_⟩
    --> ⊢ S.Allowed g
    · intro i j a b x
      --> i j : Fin 14;  a : i ≠ j;  b : ↑i < 7 ↔ ↑j < 7;  x : Fin 14 → Space
      --> ⊢ g (x ∘ ⇑(Equiv.swap i j)) = -g x
      exact (congrArg (l^21*·) (h.2.2.1 i j a b (l • x))).trans (mul_neg _ _)
    --> ⊢ ∫ (x : Fin 14 → Space), g x ^ 2 = 1
    · rw [I _ (fun x => f x^2) 1 (fun x => by simp only [g]; ring),h.2.2.2,mul_one]
  have d x y : fderiv ℝ g x y=l^22*fderiv ℝ f (l • x) y := by
    have : HasFDerivAt g _ x := ((h.1.differentiable (by simp) (l • x)).hasFDerivAt.comp x ((hasFDerivAt_id (𝕜 := ℝ) x).const_smul l)).const_mul (l^21)
    --> this : HasFDerivAt g (l ^ 21 • fderiv ℝ f (l • x) ∘SL (l • ContinuousLinearMap.id ℝ X)) x
    rw [this.fderiv]; simp; /-> ⊢ l ^ 21 * (l * (fderiv ℝ f (l • x)) y) = l ^ 22 * (fderiv ℝ f (l • x)) y -/ ring
  have k i : K g i=l^2*K f i := I _ _ _ fun x => by simp only [d,Fin.sum_univ_three]; /-> i : Fin 14;  x : X  ⊢ (l ^ 22 * (fderiv ℝ f (l • x)) (v i 0)) ^ 2 + (l ^ 22 * (fderiv ℝ f (l • x)) (v i 1)) ^ 2 + (l ^ 22 * (fderiv ℝ f (l • x)) (v i 2)) ^ 2 = l ^ 2 * l ^ 42 * ((fderiv ℝ f (l • x)) (v i 0) ^ 2 + (fderiv ℝ f (l • x)) (v i 1) ^ 2 + (fderiv ℝ f (l • x)) (v i 2) ^ 2) -/ ring
  have w : mean W g=l*mean W f := I _ _ _ fun x => by
    --> x : X  ⊢ W x * g x ^ 2 = l * l ^ 42 * (W (l • x) * f (l • x) ^ 2)
    have : W (l • x)=W x*l⁻¹ := by simp [W,pairSum,←smul_sub,norm_smul,abs_of_pos hl,Finset.sum_mul]
    rw [this]; simp only [g]; /-> ⊢ W x * (l ^ 21 * f (l • x)) ^ 2 = l * l ^ 42 * (W x * l⁻¹ * f (l • x) ^ 2) -/ field_simp
  refine ⟨g,s,?_⟩
  --> ⊢ S.energy g ≤ (l ^ 2 * ∑ i, K f i) / 2 + l * mean W f + nuclearRepulsion nuclei
  rw [en s]; simp only [k,←Finset.mul_sum]; /-> ⊢ (l ^ 2 * ∑ i, K f i) / 2 + mean S.potential g ≤ … -/ linarith [pu s]
end
lemma ex : ∃ f, S.IsState f := …  -- left out, as it's proved elsewhere
lemma wp (f) : 0≤ mean W f := by unfold mean W pairSum; positivity
lemma bd : BddBelow (S.energy '' {f | S.IsState f}) := by
  use nuclearRepulsion nuclei-1575
  --> ⊢ nuclearRepulsion nuclei - 1575 ∈ lowerBounds (S.energy '' {f | S.IsState f})
  rintro _ ⟨f,h,rfl⟩
  --> f : (Fin 14 → Space) → ℝ;  h : f ∈ {f | S.IsState f}  ⊢ nuclearRepulsion nuclei - 1575 ≤ S.energy f
  linarith [en h,pot h 15 (by norm_num),wp f]
lemma ge : S.groundEnergy≤nuclearRepulsion nuclei := by
  obtain ⟨f,h⟩ := ex
  --> f : (Fin 14 → Space) → ℝ;  h : S.IsState f
  have t : Tendsto (fun l : ℝ => l^2*(∑ i, K f i)/2+l*mean W f+nuclearRepulsion nuclei) (𝓝[>] 0) (𝓝 (nuclearRepulsion nuclei)) := (Continuous.tendsto' (by fun_prop) 0 _ (by simp)).mono_left nhdsWithin_le_nhds
  refine ge_of_tendsto t (eventually_nhdsWithin_of_forall fun l hl => ?_)
  --> l : ℝ;  hl : l ∈ Set.Ioi 0
  --> ⊢ S.groundEnergy ≤ (l ^ 2 * ∑ i, K f i) / 2 + l * mean W f + nuclearRepulsion nuclei
  obtain ⟨g,a,b⟩ := sc h l hl
  --> g : (Fin 14 → Space) → ℝ;  a : S.IsState g
  --> b : S.energy g ≤ (l ^ 2 * ∑ i, K f i) / 2 + l * mean W f + nuclearRepulsion nuclei
  exact (csInf_le bd ⟨g,a,rfl⟩).trans b
lemma both {f} (h : S.IsState f) (e : S.energy f≤S.groundEnergy+0.0001) : -2940.001≤ mean W f-directEnergy f ∧ mean W f-directEnergy f≤1575.0005 := by
  have : 0≤directEnergy f := by unfold directEnergy mean; /-> ⊢ 0 ≤ (∫ (x : Fin 14 → Space), (fun x => ∫ (x_1 : Fin 14 → Space), (fun y => ∑ i, ∑ j, 1 / ‖x i - y j‖) x_1 * f x_1 ^ 2) x * f x ^ 2) / 2 -/ positivity
  constructor <;> linarith [ge,en h,pot h 15 (by norm_num),pot h 30 (by norm_num),wp f,db h]
theorem main : Facts → Claim (-2940.001) ∧ ¬Claim (1575.001) := by
  intro _
  --> a✝ : Facts
  have u : (1575.0005:ℝ) ∈ upperBounds {a | ∃ ε>0, ∀ f, S.IsState f → S.energy f≤S.groundEnergy+ε → a≤ mean W f-directEnergy f} := by
    rintro a ⟨e,p,q⟩
    --> a e : ℝ;  p : e > 0
    --> q : ∀ (f : (Fin 14 → Space) → ℝ), S.IsState f → S.energy f ≤ S.groundEnergy + e → a ≤ mean W f - directEnergy f
    --> ⊢ a ≤ 1575.0005
    obtain ⟨_,⟨f,h,rfl⟩,r⟩ := Real.lt_sInf_add_pos (Set.Nonempty.image S.energy (s := {f | S.IsState f}) ex) (show 0 < min e 0.0001 by positivity)
    --> f : (Fin 14 → Space) → ℝ;  h : f ∈ {f | S.IsState f}
    --> r : S.energy f < sInf (S.energy '' {f | S.IsState f}) + min e 1e-4
    change _<S.groundEnergy+_ at r
    --> r : S.energy f < S.groundEnergy + min e 1e-4
    exact (q f h (by linarith [min_le_left e 0.0001])).trans (both h (by linarith [min_le_right e 0.0001])).2
  have l : ∃ ε>0, ∀ f, S.IsState f → S.energy f≤S.groundEnergy+ε → -2940.001≤ mean W f-directEnergy f := ⟨0.0001,by norm_num,fun f h e => (both h e).1⟩
  refine ⟨le_csSup ⟨_,u⟩ l,?_⟩
  --> ⊢ ¬Claim 1575.001
  have : quantity≤1575.0005 := csSup_le ⟨_,l⟩ u
  unfold Claim; /-> ⊢ ¬1575.001 ≤ quantity -/ linarith
end
```
